# Energy of the cluster Be₂H₆²⁺: bounds proved in Lean

## Problem

I want rigorous lower and upper bounds on the ground-state energy of the cluster Be₂H₆²⁺, in hartree. It has 12 electrons, whose total spin is free. The Hamiltonian is the nonrelativistic Coulomb one, with fixed point nuclei, and the energy includes their repulsion. The Lean file below gives their positions in bohr.

## Result

The exact value is between -169.87 and 21.36.

## The claim in Lean 4

```lean
import Mathlib

open MeasureTheory

abbrev Space := EuclideanSpace ℝ (Fin 3)

/-- `N` quantum particles: their masses, their potential energy, and a condition on their wave function. -/
structure Particles (N : ℕ) where
  mass : Fin N → ℝ
  potential : (Fin N → Space) → ℝ
  Allowed : ((Fin N → Space) → ℝ) → Prop

def Particles.IsState {N : ℕ} (S : Particles N) (ψ : (Fin N → Space) → ℝ) : Prop :=
  ContDiff ℝ (⊤ : ℕ∞) ψ ∧ HasCompactSupport ψ ∧ S.Allowed ψ ∧ ∫ x, ψ x ^ 2 = 1

noncomputable def kinetic {N : ℕ} (mass : Fin N → ℝ) (ψ : (Fin N → Space) → ℝ)
    (x : Fin N → Space) : ℝ :=
  ∑ i, ∑ k, fderiv ℝ ψ x (Pi.single i (EuclideanSpace.single k 1)) ^ 2 / (2 * mass i)

noncomputable def Particles.energy {N : ℕ} (S : Particles N) (ψ : (Fin N → Space) → ℝ) : ℝ :=
  ∫ x, (kinetic S.mass ψ x + S.potential x * ψ x ^ 2)

noncomputable def Particles.groundEnergy {N : ℕ} (S : Particles N) : ℝ :=
  sInf (S.energy '' {ψ | S.IsState ψ})

/-- The Pauli principle for electrons, of which the first `up` have spin up and the rest spin down. -/
def Pauli {N : ℕ} (up : ℕ) (ψ : (Fin N → Space) → ℝ) : Prop :=
  ∀ i j : Fin N, i ≠ j → (i.val < up ↔ j.val < up) → ∀ x, ψ (x ∘ Equiv.swap i j) = -ψ x

/-- The Coulomb energy of electrons at `x`, among nuclei given as (charge, position). -/
noncomputable def coulomb {N : ℕ} (nuclei : List (ℝ × Space)) (x : Fin N → Space) : ℝ :=
  ∑ i, ((∑ j ∈ Finset.Iio i, 1 / ‖x i - x j‖) - (nuclei.map fun n => n.1 / ‖x i - n.2‖).sum)

/-- The Coulomb repulsion of the nuclei, with each pair counted once. -/
noncomputable def nuclearRepulsion : List (ℝ × Space) → ℝ
  | [] => 0
  | n :: rest => (rest.map fun m => n.1 * m.1 / ‖n.2 - m.2‖).sum + nuclearRepulsion rest

/-- `N` electrons, `up` of them with spin up, among fixed nuclei. -/
noncomputable def molecule (N up : ℕ) (nuclei : List (ℝ × Space)) : Particles N where
  mass _ := 1
  potential x := coulomb nuclei x + nuclearRepulsion nuclei
  Allowed := Pauli up

/-- The same particles, with a further condition on their wave function. -/
def Particles.restrict {N : ℕ} (S : Particles N) (P : ((Fin N → Space) → ℝ) → Prop) : Particles N :=
  { S with Allowed := fun ψ => S.Allowed ψ ∧ P ψ }

/-- The same particles, with `V` added to their potential energy. -/
def Particles.perturb {N : ℕ} (S : Particles N) (V : (Fin N → Space) → ℝ) : Particles N :=
  { S with potential := fun x => S.potential x + V x }

/-- The energy levels, by the min-max principle. They are counted from 0, with multiplicity. -/
noncomputable def Particles.level {N : ℕ} (S : Particles N) (k : ℕ) : ℝ :=
  sInf {E | ∃ ψ : Fin (k + 1) → (Fin N → Space) → ℝ, ∀ c : Fin (k + 1) → ℝ, ∑ a, c a ^ 2 = 1 →
    S.IsState (∑ a, c a • ψ a) ∧ S.energy (∑ a, c a • ψ a) ≤ E}

noncomputable def mean {N : ℕ} (f ψ : (Fin N → Space) → ℝ) : ℝ :=
  ∫ x, f x * ψ x ^ 2

/-- The value of `A` in the ground state, or its least value if there are several: the lower limit of
`A ψ` as the energy of `ψ` tends to the lowest. -/
noncomputable def Particles.groundValue {N : ℕ} (S : Particles N) (A : ((Fin N → Space) → ℝ) → ℝ) : ℝ :=
  sSup {a | ∃ ε > 0, ∀ ψ, S.IsState ψ → S.energy ψ ≤ S.groundEnergy + ε → a ≤ A ψ}

noncomputable def nuclei : List (ℝ × Space) :=
  [(4, !₂[0, 0, 1.865]), (4, !₂[0, 0, -1.864]), (1, !₂[0.015, -2.027, 0.002]),
   (1, !₂[0.052, 0.751, -4.795]), (1, !₂[-0.011, 0.753, 4.792]), (1, !₂[-0.015, 2.027, 0.002]),
   (1, !₂[0.011, -0.753, 4.792]), (1, !₂[-0.052, -0.751, -4.795])]

noncomputable def quantity : ℝ :=
  (molecule 12 6 nuclei).groundEnergy

def Claim (bound : ℝ) : Prop :=
  bound ≤ quantity
```

## Numerical facts

These assertions were checked in ball arithmetic. The proof assumes them, as the proposition `Facts` about exact real numbers, with their definitions in the namespace `Numerics`. A body of `...` stands for an array in the certificate.

```python
def lo(i:Nat,c:Real)->Real:
    return max(0,max(0 if i==0 else real(i)/100-8-c,0 if i==1600 else c-(real(i)+1)/100+8))
def t(q:Real)->Real:
    return 1/(1+q)
def b(q:Real)->Real:
    return 1/sqrt(max(1.6,q))
def d(q:Real)->Real:
    return min(2.74,b(q)+2.4*t(q))
assert all(4*t(lo(i,0)**2+lo(j,1.865)**2)+4*t(lo(i,0)**2+lo(j,-1.864)**2)+1*t(lo(i,-2.027)**2+lo(j,0.002)**2)+1*t(lo(i,0.751)**2+lo(j,-4.795)**2)+1*t(lo(i,0.753)**2+lo(j,4.792)**2)+1*t(lo(i,2.027)**2+lo(j,0.002)**2)+1*t(lo(i,-0.753)**2+lo(j,4.792)**2)+1*t(lo(i,-0.751)**2+lo(j,-4.795)**2)<=4.8 and 4*d(lo(i,0)**2+lo(j,1.865)**2)+4*d(lo(i,0)**2+lo(j,-1.864)**2)+1*d(lo(i,-2.027)**2+lo(j,0.002)**2)+1*d(lo(i,0.751)**2+lo(j,-4.795)**2)+1*d(lo(i,0.753)**2+lo(j,4.792)**2)+1*d(lo(i,2.027)**2+lo(j,0.002)**2)+1*d(lo(i,-0.753)**2+lo(j,4.792)**2)+1*d(lo(i,-0.751)**2+lo(j,-4.795)**2)<=15.93 for i in range(1601) for j in range(1601))
```

## Proof

Comments that start with `-->` or `/->` are Lean's own output: what is new in the first goal and its hypotheses before the next tactic, apart from very long entries. In them, … is a subterm that hasn't changed since that goal or hypothesis was last shown.

```lean
set_option maxHeartbeats 1000000
noncomputable section
open Finset Filter Topology
abbrev X := Fin 12 → Space
abbrev M := molecule 12 6 nuclei
def Z : Fin 8 → ℝ := ![4,4,1,1,1,1,1,1]
def R (a : Fin 8) : Space := (nuclei.get a).2
lemma zp (a) : 0≤Z a := by fin_cases a <;> simp [Z]
lemma cell (y:ℝ) : ∃i<1601, ∀c, Numerics.lo i c^2≤(y-c)^2 := by
 have h : ∀n:ℕ, ∃i≤n, (i=0 ∨ (i:ℝ)/100-8≤y) ∧ (i=n ∨ y≤((i:ℝ)+1)/100-8) := by
  intro n
  --> n : ℕ
  induction n with
  --> ⊢ ∃ i ≤ 0, (i = 0 ∨ ↑i / 100 - 8 ≤ y) ∧ (i = 0 ∨ y ≤ (↑i + 1) / 100 - 8)
  | zero => exact ⟨0,by simp⟩
  | succ n h =>
   --> h : ∃ i ≤ n, (i = 0 ∨ ↑i / 100 - 8 ≤ y) ∧ (i = n ∨ y ≤ (↑i + 1) / 100 - 8)
   --> ⊢ ∃ i ≤ n + 1, (i = 0 ∨ ↑i / 100 - 8 ≤ y) ∧ (i = n + 1 ∨ y ≤ (↑i + 1) / 100 - 8)
   obtain ⟨i,a,b,c⟩ := h
   --> i : ℕ;  a : i ≤ n;  b : i = 0 ∨ ↑i / 100 - 8 ≤ y;  c : i = n ∨ y ≤ (↑i + 1) / 100 - 8
   by_cases d:y≤((i:ℝ)+1)/100-8
   --> d : y ≤ (↑i + 1) / 100 - 8
   · exact ⟨i,by omega,b,.inr d⟩
   --> d : ¬y ≤ (↑i + 1) / 100 - 8
   · obtain rfl := c.resolve_right d
     --> a : i ≤ i;  c : i = i ∨ y ≤ (↑i + 1) / 100 - 8
     --> ⊢ ∃ i_1 ≤ i + 1, (i_1 = 0 ∨ ↑i_1 / 100 - 8 ≤ y) ∧ (i_1 = i + 1 ∨ y ≤ (↑i_1 + 1) / 100 - 8)
     exact ⟨i+1,le_rfl,.inr (by push_cast;linarith),.inl rfl⟩
 obtain ⟨i,a,b,d⟩ := h 1600
 --> i : ℕ;  a : i ≤ 1600;  b : i = 0 ∨ ↑i / 100 - 8 ≤ y;  d : i = 1600 ∨ y ≤ (↑i + 1) / 100 - 8
 refine ⟨i,by omega,fun c=>?_⟩
 --> c : ℝ
 rw [←sq_abs (y-c)]
 --> ⊢ Numerics.lo i c ^ 2 ≤ |y - c| ^ 2
 unfold Numerics.lo
 --> ⊢ max 0 (max (if i = 0 then 0 else ↑i / 100 - 8 - c) (if i = 1600 then 0 else c - (↑i + 1) / 100 + 8)) ^ 2 ≤ |y - c| ^ 2
 apply pow_le_pow_left₀ (by simp)
 --> ⊢ max 0 (max (if i = 0 then 0 else ↑i / 100 - 8 - c) (if i = 1600 then 0 else c - (↑i + 1) / 100 + 8)) ≤ |y - c|
 refine max_le (by simp) (max_le ?_ ?_) <;> split_ifs with e
 --> e : i = 0  ⊢ 0 ≤ |y - c|
 · simp
 --> e : ¬i = 0  ⊢ ↑i / 100 - 8 - c ≤ |y - c|
 · linarith [b.resolve_left e,le_abs_self (y-c)]
 --> e : i = 1600  ⊢ 0 ≤ |y - c|
 · simp
 --> e : ¬i = 1600  ⊢ c - (↑i + 1) / 100 + 8 ≤ |y - c|
 · linarith [d.resolve_left e,neg_abs_le (y-c)]
def B (s:ℝ) := s*(2+s^2)/(1+s^2)^2
lemma bb (s q:ℝ) (h:0<s) (k:q≤ s^2) : B s≤Numerics.b q := by
 unfold B Numerics.b
 --> ⊢ s * (2 + s ^ 2) / (1 + s ^ 2) ^ 2 ≤ 1 / √(max 1.6 q)
 rw [div_le_div_iff₀ (by positivity) (by positivity)]
 --> ⊢ s * (2 + s ^ 2) * √(max 1.6 q) ≤ 1 * (1 + s ^ 2) ^ 2
 have : √(max 1.6 q)≤ max 1.265 s := Real.sqrt_le_iff.2 ⟨by positivity,max_le (by nlinarith [le_max_left 1.265 s]) (by nlinarith [le_max_right 1.265 s])⟩
 refine (mul_le_mul_of_nonneg_left this (by positivity)).trans ?_
 --> ⊢ s * (2 + s ^ 2) * max 1.265 s ≤ 1 * (1 + s ^ 2) ^ 2
 rcases max_choice 1.265 s with e|e <;> rw [e]
 --> e : max 1.265 s = 1.265  ⊢ s * (2 + s ^ 2) * 1.265 ≤ 1 * (1 + s ^ 2) ^ 2
 · nlinarith [sq_nonneg (s^2-0.6325*s-0.087),sq_nonneg (s-0.75)]
 --> e : max 1.265 s = s  ⊢ s * (2 + s ^ 2) * s ≤ 1 * (1 + s ^ 2) ^ 2
 · nlinarith
lemma grid (y:Space) (s:Fin 8→ℝ) (p:∀a,0<s a) (h:∀a,∑k,(y k-R a k)^2≤ s a^2) :
 (∑a,Z a*(1/(1+s a^2)))^2/2+∑a,Z a*B (s a)≤15.93 ∨ ¬Facts := by
 refine or_iff_not_imp_right.2 fun f=>?_
 --> f : ¬¬Facts  ⊢ (∑ a, Z a * (1 / (1 + s a ^ 2))) ^ 2 / 2 + ∑ a, Z a * B (s a) ≤ 15.93
 obtain ⟨i,hi,u⟩ := cell (y 1)
 --> i : ℕ;  hi : i < 1601;  u : ∀ (c : ℝ), Numerics.lo i c ^ 2 ≤ (y.ofLp 1 - c) ^ 2
 obtain ⟨j,hj,v⟩ := cell (y 2)
 --> j : ℕ;  hj : j < 1601;  v : ∀ (c : ℝ), Numerics.lo j c ^ 2 ≤ (y.ofLp 2 - c) ^ 2
 let q a := Numerics.lo i (R a 1)^2+Numerics.lo j (R a 2)^2
 have k a : q a≤ s a^2 := by
  have := h a
  --> this : ∑ k, (y.ofLp k - (R a).ofLp k) ^ 2 ≤ s a ^ 2
  rw [Fin.sum_univ_three] at this
  --> this : (y.ofLp 0 - (R a).ofLp 0) ^ 2 + (y.ofLp 1 - (R a).ofLp 1) ^ 2 + (y.ofLp 2 - (R a).ofLp 2) ^ 2 ≤ s a ^ 2
  dsimp only [q]
  --> ⊢ Numerics.lo i ((R a).ofLp 1) ^ 2 + Numerics.lo j ((R a).ofLp 2) ^ 2 ≤ s a ^ 2
  linarith [u (R a 1),v (R a 2),sq_nonneg (y 0-R a 0)]
 have w : ∑a,Z a*(1/(1+q a))≤4.8 ∧ ∑a,Z a*Numerics.d (q a)≤15.93 := by
  rw [Fin.sum_univ_eight,Fin.sum_univ_eight]
  --> ⊢ Z 0 * (1 / (1 + q 0)) + Z 1 * (1 / (1 + q 1)) + Z 2 * (1 / (1 + q 2)) + Z 3 * (1 / (1 + q 3)) + Z 4 * (1 / (1 + q 4)) + Z 5 * (1 / (1 + q 5)) + Z 6 * (1 / (1 + q 6)) + Z 7 * (1 / (1 + q 7)) ≤ 4.8 ∧ Z 0 * Numerics.d (q 0) + Z 1 * Numerics.d (q 1) + Z 2 * Numerics.d (q 2) + Z 3 * Numerics.d (q 3) + Z 4 * Numerics.d (q 4) + Z 5 * Numerics.d (q 5) + Z 6 * Numerics.d (q 6) + Z 7 * Numerics.d (q 7) ≤ 15.93
  exact (not_not.1 f).1 i hi j hj
 have t a : 1/(1+s a^2)≤1/(1+q a) := one_div_le_one_div_of_le (by positivity) (by linarith [k a])
 have d a : B (s a)+2.4*(1/(1+s a^2))≤Numerics.d (q a) := by
  refine le_min ?_ (by unfold Numerics.t;/-> ⊢ B (s a) + 2.4 * (1 / (1 + s a ^ 2)) ≤ Numerics.b (q a) + 2.4 * (1 / (1 + q a)) -/ linarith [t a,bb _ _ (p a) (k a)])
  --> ⊢ B (s a) + 2.4 * (1 / (1 + s a ^ 2)) ≤ 2.74
  generalize s a=z
  --> z : ℝ  ⊢ B z + 2.4 * (1 / (1 + z ^ 2)) ≤ 2.74
  unfold B
  --> ⊢ z * (2 + z ^ 2) / (1 + z ^ 2) ^ 2 + 2.4 * (1 / (1 + z ^ 2)) ≤ 2.74
  field_simp
  --> ⊢ z * (2 + z ^ 2) + (1 + z ^ 2) * 2.4 ≤ (1 + z ^ 2) ^ 2 * 2.74
  nlinarith [sq_nonneg (z^2-0.184*z-0.045),sq_nonneg (z-0.32)]
 have l := (sum_le_sum fun a _=>mul_le_mul_of_nonneg_left (t a) (zp a)).trans w.1
 --> l : ∑ i, Z i * (1 / (1 + s i ^ 2)) ≤ 4.8
 have m := (sum_le_sum fun a _=>mul_le_mul_of_nonneg_left (d a) (zp a)).trans w.2
 --> m : ∑ i, Z i * (B (s i) + 2.4 * (1 / (1 + s i ^ 2))) ≤ 15.93
 have o : 0≤∑a,Z a*(1/(1+s a^2)) := sum_nonneg fun a _=>mul_nonneg (zp a) (by positivity)
 simp only [mul_add,sum_add_distrib,mul_left_comm _ (2.4:ℝ),←mul_sum] at m
 --> m : ∑ x, Z x * B (s x) + 2.4 * ∑ i, Z i * (1 / (1 + s i ^ 2)) ≤ 15.93
 nlinarith
def S (e:ℝ) (a:Fin 8) (y:Space) := √(∑k,(y k-R a k)^2+e)
def H (s:ℝ) := (s*(1+s^2))⁻¹
def J (s:ℝ) := (1+3*s^2)/(s^3*(1+s^2)^2)
def F (e:ℝ) (k:Fin 3) (y:Space) := ∑a,Z a*(H (S e a y)*(y k-R a k))
def G (e:ℝ) (k:Fin 3) (y:Space) := ∑a,Z a*(H (S e a y)-J (S e a y)*(y k-R a k)^2)
lemma sp {e} (h:0<e) (a y) : 0<S e a y := by unfold S;/-> ⊢ 0 < √(∑ k, (y.ofLp k - (R a).ofLp k) ^ 2 + e) -/ positivity
lemma pt (f:Facts) {e} (h:0<e) (y) : ∑a,Z a/S e a y≤15.93+∑k,(G e k y-F e k y^2)/2 := by
 have p a := sp h a y
 --> p : ∀ (a : Fin 8), 0 < S e a y
 have q a : ∑k,(y k-R a k)^2≤S e a y^2 := by rw [S,Real.sq_sqrt (by positivity)];/-> ⊢ ∑ k, (y.ofLp k - (R a).ofLp k) ^ 2 ≤ ∑ k, (y.ofLp k - (R a).ofLp k) ^ 2 + e -/ linarith
 have g := (grid y _ p q).resolve_right (not_not.2 f)
 --> g : (∑ a, Z a * (1 / (1 + S e a y ^ 2))) ^ 2 / 2 + ∑ a, Z a * B (S e a y) ≤ 15.93
 have n : ‖∑a,(Z a*H (S e a y)) • (y-R a)‖≤∑a,Z a*(1/(1+S e a y^2)) := by
  refine norm_sum_le_of_le _ fun a _=>?_
  --> a : Fin 8;  x✝ : a ∈ univ  ⊢ ‖(Z a * H (S e a y)) • (y - R a)‖ ≤ Z a * (1 / (1 + S e a y ^ 2))
  have := p a
  --> this : 0 < S e a y
  have := zp a
  --> this : 0 ≤ Z a
  have l : ‖y-R a‖≤S e a y := le_of_sq_le_sq (by simpa [EuclideanSpace.norm_sq_eq] using q a) (p a).le
  rw [norm_smul,H,Real.norm_of_nonneg (by positivity)]
  --> ⊢ Z a * (S e a y * (1 + S e a y ^ 2))⁻¹ * ‖y - R a‖ ≤ Z a * (1 / (1 + S e a y ^ 2))
  refine (mul_le_mul_of_nonneg_left l (by positivity)).trans (le_of_eq ?_)
  --> ⊢ Z a * (S e a y * (1 + S e a y ^ 2))⁻¹ * S e a y = Z a * (1 / (1 + S e a y ^ 2))
  field_simp
 have m : ∑k,F e k y^2≤(∑a,Z a*(1/(1+S e a y^2)))^2 := by
  simpa [EuclideanSpace.norm_sq_eq,F,mul_assoc] using pow_le_pow_left₀ (norm_nonneg _) n 2
 have d : ∑a,2*(Z a/S e a y-Z a*B (S e a y))≤∑k,G e k y := by
  unfold G
  --> ⊢ … ≤ ∑ k, ∑ a, Z a * (H (S e a y) - J (S e a y) * (y.ofLp k - (R a).ofLp k) ^ 2)
  rw [sum_comm]
  --> ⊢ … ≤ ∑ y_1, ∑ x, Z y_1 * (H (S e y_1 y) - J (S e y_1 y) * (y.ofLp x - (R y_1).ofLp x) ^ 2)
  refine sum_le_sum fun a _=>?_
  --> a : Fin 8;  x✝ : a ∈ univ
  --> ⊢ … ≤ ∑ x, Z a * (H (S e a y) - J (S e a y) * (y.ofLp x - (R a).ofLp x) ^ 2)
  have u := p a
  --> u : 0 < S e a y
  have v := q a
  --> v : ∑ k, (y.ofLp k - (R a).ofLp k) ^ 2 ≤ S e a y ^ 2
  have := zp a
  --> this : 0 ≤ Z a
  generalize S e a y=s at u v ⊢
  --> s : ℝ;  u : 0 < s;  v : ∑ k, (y.ofLp k - (R a).ofLp k) ^ 2 ≤ s ^ 2
  --> ⊢ 2 * (Z a / s - Z a * B s) ≤ ∑ x, Z a * (H s - J s * (y.ofLp x - (R a).ofLp x) ^ 2)
  have r : 2*(Z a/s-Z a*B s)=Z a*(3*H s-J s*s^2)+2*Z a*s/(1+s^2)^2*0 := by unfold B H J;field_simp;/-> ⊢ 2 * Z a * ((1 + s ^ 2) ^ 2 - s ^ 2 * (2 + s ^ 2)) = Z a * ((1 + s ^ 2) * 3 - (1 + s ^ 2 * 3) + 2 * s ^ 2 * 0) -/ ring
  have := mul_le_mul_of_nonneg_left v (show 0≤Z a*J s by unfold J;/-> ⊢ 0 ≤ Z a * ((1 + 3 * s ^ 2) / (s ^ 3 * (1 + s ^ 2) ^ 2)) -/ positivity)
  --> this : Z a * J s * ∑ k, (y.ofLp k - (R a).ofLp k) ^ 2 ≤ Z a * J s * s ^ 2
  simp only [Fin.sum_univ_three] at this ⊢
  --> this : Z a * J s * ((y.ofLp 0 - (R a).ofLp 0) ^ 2 + (y.ofLp 1 - (R a).ofLp 1) ^ 2 + (y.ofLp 2 - (R a).ofLp 2) ^ 2) ≤ Z a * J s * s ^ 2
  --> ⊢ 2 * (Z a / s - Z a * B s) ≤ Z a * (H s - J s * (y.ofLp 0 - (R a).ofLp 0) ^ 2) + Z a * (H s - J s * (y.ofLp 1 - (R a).ofLp 1) ^ 2) + Z a * (H s - J s * (y.ofLp 2 - (R a).ofLp 2) ^ 2)
  linarith
 rw [←mul_sum,sum_sub_distrib] at d
 --> d : 2 * (∑ x, Z x / S e x y - ∑ x, Z x * B (S e x y)) ≤ ∑ k, G e k y
 rw [←sum_div,sum_sub_distrib]
 --> ⊢ ∑ a, Z a / S e a y ≤ 15.93 + (∑ x, G e x y - ∑ x, F e x y ^ 2) / 2
 linarith
def V (i:Fin 12) (k:Fin 3) : X := Pi.single i (EuclideanSpace.single k 1)
lemma fc {e} (h:0<e) (i k) : ContDiff ℝ 1 fun x:X=>F e k (x i) := by
 refine ContDiff.sum fun a _=>?_
 --> a : Fin 8;  x✝ : a ∈ univ
 --> ⊢ ContDiff ℝ 1 fun x => Z a * (H (S e a (x i)) * ((x i).ofLp k - (R a).ofLp k))
 have : ContDiff ℝ 1 fun x:X=>S e a (x i) := ContDiff.sqrt (by fun_prop) fun x=>by positivity
 exact contDiff_const.mul (((this.mul (contDiff_const.add (this.pow 2))).inv fun x=>by have := sp h a (x i);positivity).mul (by fun_prop))
lemma fd {e} (h:0<e) (i k x) : fderiv ℝ (fun x:X=>F e k (x i)) x (V i k)=G e k (x i) := by
 rw [←((fc h i k).differentiable one_ne_zero x).lineDeriv_eq_fderiv]
 --> ⊢ lineDeriv ℝ (fun x => F e k (x i)) x (V i k) = G e k (x i)
 refine HasDerivAt.deriv (HasDerivAt.fun_sum fun a _=>HasDerivAt.const_mul _ ?_)
 --> a : Fin 8;  x✝ : a ∈ univ
 --> ⊢ HasDerivAt (fun t => H (S e a ((x + t • V i k) i)) * (((x + t • V i k) i).ofLp k - (R a).ofLp k)) (H (S e a (x i)) - J (S e a (x i)) * ((x i).ofLp k - (R a).ofLp k) ^ 2) 0
 have c l : HasDerivAt (fun t:ℝ=>(x+t • V i k) i l-R a l) (if l=k then 1 else 0) 0 := by
  by_cases u:l=k <;> simp [V,u,hasDerivAt_const,hasDerivAt_id']
  --> u : l = k  ⊢ HasDerivAt (HAdd.hAdd ((x i).ofLp k)) 1 0
  exact (hasDerivAt_id' (0:ℝ)).const_add _
 have p := sp h a (x i)
 --> p : 0 < S e a (x i)
 have s : HasDerivAt (fun t:ℝ=>S e a ((x+t • V i k) i)) ((x i k-R a k)/S e a (x i)) 0 := by
  refine (((HasDerivAt.fun_sum (u:=univ) fun l _=>(c l).fun_pow 2).add_const e).sqrt (by positivity)).congr_deriv ?_
  --> ⊢ (∑ i_1, ↑2 * (((x + 0 • V i k) i).ofLp i_1 - (R a).ofLp i_1) ^ (2 - 1) * if i_1 = k then 1 else 0) / (2 * √(∑ i_1, (((x + 0 • V i k) i).ofLp i_1 - (R a).ofLp i_1) ^ 2 + e)) = ((x i).ofLp k - (R a).ofLp k) / S e a (x i)
  simp [S,mul_div_mul_left]
 refine (((s.fun_mul ((s.fun_pow 2).const_add 1)).fun_inv (by simp only [zero_smul,add_zero];positivity)).fun_mul (c k)).congr_deriv ?_
 simp [H,J]
 field_simp
 --> ⊢ ((x i).ofLp k - (R a).ofLp k) ^ 2 * (-(S e a (x i) ^ 2 * 2) + -(1 + S e a (x i) ^ 2)) + S e a (x i) ^ 2 * (1 + S e a (x i) ^ 2) = S e a (x i) ^ 2 * (1 + S e a (x i) ^ 2) - ((x i).ofLp k - (R a).ofLp k) ^ 2 * (1 + S e a (x i) ^ 2 * 3)
 ring
lemma ii {u:X→ℝ} (c:Continuous u) (h:HasCompactSupport u) : Integrable fun x=>u x^2 := by
 simp only [sq]
 exact (c.mul c).integrable_of_hasCompactSupport h.mul_left
lemma ki {u} (h:M.IsState u) : Integrable (kinetic M.mass u) :=
 integrable_finset_sum _ fun i _=>integrable_finset_sum _ fun k _=>(ii ((h.1.continuous_fderiv (by simp)).clm_apply continuous_const) (h.2.1.fderiv_apply ℝ _)).div_const _
instance : (volume:Measure X).IsAddHaarMeasure := Measure.pi.isAddHaarMeasure _
lemma ib {u:X→ℝ} (c:ContDiff ℝ 1 u) (h:HasCompactSupport u) (v) : Integrable (fun x=>fderiv ℝ u x v) ∧ ∫x,fderiv ℝ u x v=0 := …  -- left out, as it's proved elsewhere
def A (e:ℝ) (x:X) := ∑i,∑a,Z a/S e a (x i)
lemma ap (e x) : 0≤A e x := sum_nonneg fun _ _=>sum_nonneg fun a _=>div_nonneg (zp a) (Real.sqrt_nonneg _)
lemma kp (u x) : 0≤kinetic M.mass u x := by simp only [kinetic,molecule];/-> ⊢ 0 ≤ ∑ x_1, ∑ x_2, (fderiv ℝ u x) (Pi.single x_1 (EuclideanSpace.single x_2 1)) ^ 2 / (2 * 1) -/ positivity
lemma reg (f:Facts) {u e} (h:M.IsState u) (p:0<e) : ∫⁻x,.ofReal (A e x*u x^2)≤ENNReal.ofReal ((∫x,kinetic M.mass u x)+191.16) := by
 have c : ContDiff ℝ 1 u := h.1.of_le (by simp)
 let D i k x := fderiv ℝ (fun x:X=>F e k (x i)*(u x*u x)) x (V i k)
 have d i k : Integrable (D i k) ∧ ∫x,D i k x=0 := ib ((fc p i k).mul (c.mul c)) h.2.1.mul_left.mul_left _
 have a i := integrable_finset_sum univ fun k _=>(d i k).1.div_const 2
 --> a : ∀ (i : Fin 12), Integrable (fun a => ∑ i_1, D i i_1 a / 2) volume
 have b := integrable_finset_sum univ fun i _=>a i
 --> b : Integrable (fun a => ∑ i, ∑ i_1, D i i_1 a / 2) volume
 have n := (ii c.continuous h.2.1).const_mul 191.16
 --> n : Integrable (fun x => 191.16 * u x ^ 2) volume
 have l x : A e x*u x^2≤kinetic M.mass u x+191.16*u x^2+∑i,∑k,D i k x/2 := by
  have w i k : (G e k (x i)-F e k (x i)^2)/2*u x^2≤fderiv ℝ u x (V i k)^2/(2*1)+D i k x/2 := by
   have z := c.differentiable one_ne_zero x
   --> z : DifferentiableAt ℝ u x
   dsimp only [D]
   --> ⊢ … ≤ … + (fderiv ℝ (fun x => F e k (x i) * (u x * u x)) x) (V i k) / 2
   rw [fderiv_fun_mul ((fc p i k).differentiable one_ne_zero x) (z.fun_mul z),fderiv_fun_mul z z]
   --> ⊢ … ≤ … + (F e k (x i) • (u x • fderiv ℝ u x + u x • fderiv ℝ u x) + (u x * u x) • fderiv ℝ (fun x => F e k (x i)) x) (V i k) / 2
   simp [fd p]
   --> ⊢ … ≤ (fderiv ℝ u x) (V i k) ^ 2 / 2 + (F e k (x i) * (u x * (fderiv ℝ u x) (V i k)) + F e k (x i) * (u x * (fderiv ℝ u x) (V i k)) + u x * u x * G e k (x i)) / 2
   nlinarith [sq_nonneg (fderiv ℝ u x (V i k)+F e k (x i)*u x)]
  have r := sum_le_sum (s:=univ) fun i _=>sum_le_sum (s:=univ) fun k _=>w i k
  --> r : ∑ i, ∑ i_1, (G e i_1 (x i) - F e i_1 (x i) ^ 2) / 2 * u x ^ 2 ≤ ∑ i, ∑ i_1, ((fderiv ℝ u x) (V i i_1) ^ 2 / (2 * 1) + D i i_1 x / 2)
  have t := mul_le_mul_of_nonneg_right (sum_le_sum (s:=univ) fun i _=>pt f p (x i)) (sq_nonneg (u x))
  --> t : (∑ i, ∑ a, Z a / S e a (x i)) * u x ^ 2 ≤ (∑ i, (15.93 + ∑ k, (G e k (x i) - F e k (x i) ^ 2) / 2)) * u x ^ 2
  simp only [sum_add_distrib,←sum_mul,sum_const,card_univ,Fintype.card_fin,nsmul_eq_mul,V] at r t
  --> r : (∑ i, ∑ i_1, …) * u x ^ 2 ≤ ∑ x_1, ∑ x_2, (fderiv ℝ u x) (Pi.single x_1 (EuclideanSpace.single x_2 1)) ^ 2 / (2 * 1) + ∑ x_1, ∑ x_2, D x_1 x_2 x / 2
  --> t : … ≤ (↑12 * 15.93 + ∑ x_1, ∑ k, (G e k (x x_1) - F e k (x x_1) ^ 2) / 2) * u x ^ 2
  simp only [A,kinetic,molecule]
  --> ⊢ (∑ i, ∑ a, Z a / S e a (x i)) * u x ^ 2 ≤ ∑ x_1, ∑ x_2, (fderiv ℝ u x) (Pi.single x_1 (EuclideanSpace.single x_2 1)) ^ 2 / (2 * 1) + 191.16 * u x ^ 2 + ∑ i, ∑ k, D i k x / 2
  push_cast at t
  --> t : … ≤ (12 * 15.93 + …) * u x ^ 2
  linarith
 refine (lintegral_mono fun x=>ENNReal.ofReal_le_ofReal (l x)).trans ?_
 --> ⊢ ∫⁻ (a : X), ENNReal.ofReal (kinetic M.mass u a + 191.16 * u a ^ 2 + ∑ i, ∑ k, D i k a / 2) ≤ …
 have m := (ki h).fun_add n
 --> m : Integrable (fun i => kinetic M.mass u i + 191.16 * u i ^ 2) volume
 rw [←ofReal_integral_eq_lintegral_ofReal (m.fun_add b) (.of_forall fun x=>(mul_nonneg (ap e x) (sq_nonneg _)).trans (l x)),integral_add m b,integral_add (ki h) n,integral_const_mul,h.2.2.2,integral_finset_sum _ fun i _=>a i]
 --> ⊢ ENNReal.ofReal ((∫ (a : Fin 12 → Space), kinetic M.mass u a) + 191.16 * 1 + ∑ i, ∫ (a : X), ∑ i_1, D i i_1 a / 2) ≤ …
 have z i : ∫x,∑k,D i k x/2=0 := by
  rw [integral_finset_sum _ fun k _=>(d i k).1.div_const 2]
  --> ⊢ ∑ i_1, ∫ (a : X), D i i_1 a / 2 = 0
  simp [integral_div,(d i _).2]
 simp [z]
lemma nr : 21.29≤nuclearRepulsion nuclei ∧ nuclearRepulsion nuclei≤21.33 := by
 have b (z q l:ℝ) (h:0≤z∧0<l∧l^2≤q∧q≤(l+0.0001)^2) : z/(l+0.0001)≤z/√q ∧ z/√q≤z/l := by
  have := Real.le_sqrt_of_sq_le h.2.2.1
  --> this : l ≤ √q
  exact ⟨div_le_div_of_nonneg_left h.1 (by linarith) (Real.sqrt_le_iff.2 ⟨by linarith,h.2.2.2⟩),div_le_div_of_nonneg_left h.1 h.2.1 this⟩
 have e : nuclearRepulsion nuclei=(4*4/‖R 0-R 1‖+(4*1/‖R 0-R 2‖+(4*1/‖R 0-R 3‖+(4*1/‖R 0-R 4‖+(4*1/‖R 0-R 5‖+(4*1/‖R 0-R 6‖+(4*1/‖R 0-R 7‖+(0))))))))+((4*1/‖R 1-R 2‖+(4*1/‖R 1-R 3‖+(4*1/‖R 1-R 4‖+(4*1/‖R 1-R 5‖+(4*1/‖R 1-R 6‖+(4*1/‖R 1-R 7‖+(0)))))))+((1*1/‖R 2-R 3‖+(1*1/‖R 2-R 4‖+(1*1/‖R 2-R 5‖+(1*1/‖R 2-R 6‖+(1*1/‖R 2-R 7‖+(0))))))+((1*1/‖R 3-R 4‖+(1*1/‖R 3-R 5‖+(1*1/‖R 3-R 6‖+(1*1/‖R 3-R 7‖+(0)))))+((1*1/‖R 4-R 5‖+(1*1/‖R 4-R 6‖+(1*1/‖R 4-R 7‖+(0))))+((1*1/‖R 5-R 6‖+(1*1/‖R 5-R 7‖+(0)))+((1*1/‖R 6-R 7‖+(0))+((0)+(0)))))))) := rfl
 have := b (1*1) (∑k,‖(R 6-R 7) k‖^2) 9.5872 (by rw [show R 6=!₂[0.011, -0.753, 4.792] from rfl,show R 7=!₂[-0.052, -0.751, -4.795] from rfl];/-> ⊢ 0 ≤ 1 * 1 ∧ 0 < 9.5872 ∧ 9.5872 ^ 2 ≤ ∑ k, ‖(!₂[11e-3, -0.753, 4.792] - !₂[-52e-3, -0.751, -4.795]).ofLp k‖ ^ 2 ∧ ∑ k, ‖(!₂[11e-3, -0.753, 4.792] - !₂[-52e-3, -0.751, -4.795]).ofLp k‖ ^ 2 ≤ (9.5872 + 1e-4) ^ 2 -/ norm_num [Fin.sum_univ_succ])
 --> this : 1 * 1 / (9.5872 + 1e-4) ≤ 1 * 1 / √(∑ k, ‖(R 6 - R 7).ofLp k‖ ^ 2) ∧ 1 * 1 / √(∑ k, ‖(R 6 - R 7).ofLp k‖ ^ 2) ≤ 1 * 1 / 9.5872
 have := b (1*1) (∑k,‖(R 5-R 7) k‖^2) 5.5434 (by rw [show R 5=!₂[-0.015, 2.027, 0.002] from rfl,show R 7=!₂[-0.052, -0.751, -4.795] from rfl];/-> ⊢ 0 ≤ 1 * 1 ∧ 0 < 5.5434 ∧ 5.5434 ^ 2 ≤ ∑ k, ‖(!₂[-15e-3, 2.027, 2e-3] - !₂[-52e-3, -0.751, -4.795]).ofLp k‖ ^ 2 ∧ ∑ k, ‖(!₂[-15e-3, 2.027, 2e-3] - !₂[-52e-3, -0.751, -4.795]).ofLp k‖ ^ 2 ≤ (5.5434 + 1e-4) ^ 2 -/ norm_num [Fin.sum_univ_succ])
 --> this : 1 * 1 / (5.5434 + 1e-4) ≤ 1 * 1 / √(∑ k, ‖(R 5 - R 7).ofLp k‖ ^ 2) ∧ 1 * 1 / √(∑ k, ‖(R 5 - R 7).ofLp k‖ ^ 2) ≤ 1 * 1 / 5.5434
 have := b (1*1) (∑k,‖(R 5-R 6) k‖^2) 5.5383 (by rw [show R 5=!₂[-0.015, 2.027, 0.002] from rfl,show R 6=!₂[0.011, -0.753, 4.792] from rfl];/-> ⊢ 0 ≤ 1 * 1 ∧ 0 < 5.5383 ∧ 5.5383 ^ 2 ≤ ∑ k, ‖(!₂[-15e-3, 2.027, 2e-3] - !₂[11e-3, -0.753, 4.792]).ofLp k‖ ^ 2 ∧ ∑ k, ‖(!₂[-15e-3, 2.027, 2e-3] - !₂[11e-3, -0.753, 4.792]).ofLp k‖ ^ 2 ≤ (5.5383 + 1e-4) ^ 2 -/ norm_num [Fin.sum_univ_succ])
 --> this : 1 * 1 / (5.5383 + 1e-4) ≤ 1 * 1 / √(∑ k, ‖(R 5 - R 6).ofLp k‖ ^ 2) ∧ 1 * 1 / √(∑ k, ‖(R 5 - R 6).ofLp k‖ ^ 2) ≤ 1 * 1 / 5.5383
 have := b (1*1) (∑k,‖(R 4-R 7) k‖^2) 9.7043 (by rw [show R 4=!₂[-0.011, 0.753, 4.792] from rfl,show R 7=!₂[-0.052, -0.751, -4.795] from rfl];/-> ⊢ 0 ≤ 1 * 1 ∧ 0 < 9.7043 ∧ 9.7043 ^ 2 ≤ ∑ k, ‖(!₂[-11e-3, 0.753, 4.792] - !₂[-52e-3, -0.751, -4.795]).ofLp k‖ ^ 2 ∧ ∑ k, ‖(!₂[-11e-3, 0.753, 4.792] - !₂[-52e-3, -0.751, -4.795]).ofLp k‖ ^ 2 ≤ (9.7043 + 1e-4) ^ 2 -/ norm_num [Fin.sum_univ_succ])
 --> this : 1 * 1 / (9.7043 + 1e-4) ≤ 1 * 1 / √(∑ k, ‖(R 4 - R 7).ofLp k‖ ^ 2) ∧ 1 * 1 / √(∑ k, ‖(R 4 - R 7).ofLp k‖ ^ 2) ≤ 1 * 1 / 9.7043
 have := b (1*1) (∑k,‖(R 4-R 6) k‖^2) 1.5061 (by rw [show R 4=!₂[-0.011, 0.753, 4.792] from rfl,show R 6=!₂[0.011, -0.753, 4.792] from rfl];/-> ⊢ 0 ≤ 1 * 1 ∧ 0 < 1.5061 ∧ 1.5061 ^ 2 ≤ ∑ k, ‖(!₂[-11e-3, 0.753, 4.792] - !₂[11e-3, -0.753, 4.792]).ofLp k‖ ^ 2 ∧ ∑ k, ‖(!₂[-11e-3, 0.753, 4.792] - !₂[11e-3, -0.753, 4.792]).ofLp k‖ ^ 2 ≤ (1.5061 + 1e-4) ^ 2 -/ norm_num [Fin.sum_univ_succ])
 --> this : 1 * 1 / (1.5061 + 1e-4) ≤ 1 * 1 / √(∑ k, ‖(R 4 - R 6).ofLp k‖ ^ 2) ∧ 1 * 1 / √(∑ k, ‖(R 4 - R 6).ofLp k‖ ^ 2) ≤ 1 * 1 / 1.5061
 have := b (1*1) (∑k,‖(R 4-R 5) k‖^2) 4.9565 (by rw [show R 4=!₂[-0.011, 0.753, 4.792] from rfl,show R 5=!₂[-0.015, 2.027, 0.002] from rfl];/-> ⊢ 0 ≤ 1 * 1 ∧ 0 < 4.9565 ∧ 4.9565 ^ 2 ≤ ∑ k, ‖(!₂[-11e-3, 0.753, 4.792] - !₂[-15e-3, 2.027, 2e-3]).ofLp k‖ ^ 2 ∧ ∑ k, ‖(!₂[-11e-3, 0.753, 4.792] - !₂[-15e-3, 2.027, 2e-3]).ofLp k‖ ^ 2 ≤ (4.9565 + 1e-4) ^ 2 -/ norm_num [Fin.sum_univ_succ])
 --> this : 1 * 1 / (4.9565 + 1e-4) ≤ 1 * 1 / √(∑ k, ‖(R 4 - R 5).ofLp k‖ ^ 2) ∧ 1 * 1 / √(∑ k, ‖(R 4 - R 5).ofLp k‖ ^ 2) ≤ 1 * 1 / 4.9565
 have := b (1*1) (∑k,‖(R 3-R 7) k‖^2) 1.5055 (by rw [show R 3=!₂[0.052, 0.751, -4.795] from rfl,show R 7=!₂[-0.052, -0.751, -4.795] from rfl];/-> ⊢ 0 ≤ 1 * 1 ∧ 0 < 1.5055 ∧ 1.5055 ^ 2 ≤ ∑ k, ‖(!₂[52e-3, 0.751, -4.795] - !₂[-52e-3, -0.751, -4.795]).ofLp k‖ ^ 2 ∧ ∑ k, ‖(!₂[52e-3, 0.751, -4.795] - !₂[-52e-3, -0.751, -4.795]).ofLp k‖ ^ 2 ≤ (1.5055 + 1e-4) ^ 2 -/ norm_num [Fin.sum_univ_succ])
 --> this : 1 * 1 / (1.5055 + 1e-4) ≤ 1 * 1 / √(∑ k, ‖(R 3 - R 7).ofLp k‖ ^ 2) ∧ 1 * 1 / √(∑ k, ‖(R 3 - R 7).ofLp k‖ ^ 2) ≤ 1 * 1 / 1.5055
 have := b (1*1) (∑k,‖(R 3-R 6) k‖^2) 9.7043 (by rw [show R 3=!₂[0.052, 0.751, -4.795] from rfl,show R 6=!₂[0.011, -0.753, 4.792] from rfl];/-> ⊢ 0 ≤ 1 * 1 ∧ 0 < 9.7043 ∧ 9.7043 ^ 2 ≤ ∑ k, ‖(!₂[52e-3, 0.751, -4.795] - !₂[11e-3, -0.753, 4.792]).ofLp k‖ ^ 2 ∧ ∑ k, ‖(!₂[52e-3, 0.751, -4.795] - !₂[11e-3, -0.753, 4.792]).ofLp k‖ ^ 2 ≤ (9.7043 + 1e-4) ^ 2 -/ norm_num [Fin.sum_univ_succ])
 --> this : 1 * 1 / (9.7043 + 1e-4) ≤ 1 * 1 / √(∑ k, ‖(R 3 - R 6).ofLp k‖ ^ 2) ∧ 1 * 1 / √(∑ k, ‖(R 3 - R 6).ofLp k‖ ^ 2) ≤ 1 * 1 / 9.7043
 have := b (1*1) (∑k,‖(R 3-R 5) k‖^2) 4.9642 (by rw [show R 3=!₂[0.052, 0.751, -4.795] from rfl,show R 5=!₂[-0.015, 2.027, 0.002] from rfl];/-> ⊢ 0 ≤ 1 * 1 ∧ 0 < 4.9642 ∧ 4.9642 ^ 2 ≤ ∑ k, ‖(!₂[52e-3, 0.751, -4.795] - !₂[-15e-3, 2.027, 2e-3]).ofLp k‖ ^ 2 ∧ ∑ k, ‖(!₂[52e-3, 0.751, -4.795] - !₂[-15e-3, 2.027, 2e-3]).ofLp k‖ ^ 2 ≤ (4.9642 + 1e-4) ^ 2 -/ norm_num [Fin.sum_univ_succ])
 --> this : 1 * 1 / (4.9642 + 1e-4) ≤ 1 * 1 / √(∑ k, ‖(R 3 - R 5).ofLp k‖ ^ 2) ∧ 1 * 1 / √(∑ k, ‖(R 3 - R 5).ofLp k‖ ^ 2) ≤ 1 * 1 / 4.9642
 have := b (1*1) (∑k,‖(R 3-R 4) k‖^2) 9.5872 (by rw [show R 3=!₂[0.052, 0.751, -4.795] from rfl,show R 4=!₂[-0.011, 0.753, 4.792] from rfl];/-> ⊢ 0 ≤ 1 * 1 ∧ 0 < 9.5872 ∧ 9.5872 ^ 2 ≤ ∑ k, ‖(!₂[52e-3, 0.751, -4.795] - !₂[-11e-3, 0.753, 4.792]).ofLp k‖ ^ 2 ∧ ∑ k, ‖(!₂[52e-3, 0.751, -4.795] - !₂[-11e-3, 0.753, 4.792]).ofLp k‖ ^ 2 ≤ (9.5872 + 1e-4) ^ 2 -/ norm_num [Fin.sum_univ_succ])
 --> this : 1 * 1 / (9.5872 + 1e-4) ≤ 1 * 1 / √(∑ k, ‖(R 3 - R 4).ofLp k‖ ^ 2) ∧ 1 * 1 / √(∑ k, ‖(R 3 - R 4).ofLp k‖ ^ 2) ≤ 1 * 1 / 9.5872
 have := b (1*1) (∑k,‖(R 2-R 7) k‖^2) 4.9642 (by rw [show R 2=!₂[0.015, -2.027, 0.002] from rfl,show R 7=!₂[-0.052, -0.751, -4.795] from rfl];/-> ⊢ 0 ≤ 1 * 1 ∧ 0 < 4.9642 ∧ 4.9642 ^ 2 ≤ ∑ k, ‖(!₂[15e-3, -2.027, 2e-3] - !₂[-52e-3, -0.751, -4.795]).ofLp k‖ ^ 2 ∧ ∑ k, ‖(!₂[15e-3, -2.027, 2e-3] - !₂[-52e-3, -0.751, -4.795]).ofLp k‖ ^ 2 ≤ (4.9642 + 1e-4) ^ 2 -/ norm_num [Fin.sum_univ_succ])
 --> this : 1 * 1 / (4.9642 + 1e-4) ≤ 1 * 1 / √(∑ k, ‖(R 2 - R 7).ofLp k‖ ^ 2) ∧ 1 * 1 / √(∑ k, ‖(R 2 - R 7).ofLp k‖ ^ 2) ≤ 1 * 1 / 4.9642
 have := b (1*1) (∑k,‖(R 2-R 6) k‖^2) 4.9565 (by rw [show R 2=!₂[0.015, -2.027, 0.002] from rfl,show R 6=!₂[0.011, -0.753, 4.792] from rfl];/-> ⊢ 0 ≤ 1 * 1 ∧ 0 < 4.9565 ∧ 4.9565 ^ 2 ≤ ∑ k, ‖(!₂[15e-3, -2.027, 2e-3] - !₂[11e-3, -0.753, 4.792]).ofLp k‖ ^ 2 ∧ ∑ k, ‖(!₂[15e-3, -2.027, 2e-3] - !₂[11e-3, -0.753, 4.792]).ofLp k‖ ^ 2 ≤ (4.9565 + 1e-4) ^ 2 -/ norm_num [Fin.sum_univ_succ])
 --> this : 1 * 1 / (4.9565 + 1e-4) ≤ 1 * 1 / √(∑ k, ‖(R 2 - R 6).ofLp k‖ ^ 2) ∧ 1 * 1 / √(∑ k, ‖(R 2 - R 6).ofLp k‖ ^ 2) ≤ 1 * 1 / 4.9565
 have := b (1*1) (∑k,‖(R 2-R 5) k‖^2) 4.0541 (by rw [show R 2=!₂[0.015, -2.027, 0.002] from rfl,show R 5=!₂[-0.015, 2.027, 0.002] from rfl];/-> ⊢ 0 ≤ 1 * 1 ∧ 0 < 4.0541 ∧ 4.0541 ^ 2 ≤ ∑ k, ‖(!₂[15e-3, -2.027, 2e-3] - !₂[-15e-3, 2.027, 2e-3]).ofLp k‖ ^ 2 ∧ ∑ k, ‖(!₂[15e-3, -2.027, 2e-3] - !₂[-15e-3, 2.027, 2e-3]).ofLp k‖ ^ 2 ≤ (4.0541 + 1e-4) ^ 2 -/ norm_num [Fin.sum_univ_succ])
 --> this : 1 * 1 / (4.0541 + 1e-4) ≤ 1 * 1 / √(∑ k, ‖(R 2 - R 5).ofLp k‖ ^ 2) ∧ 1 * 1 / √(∑ k, ‖(R 2 - R 5).ofLp k‖ ^ 2) ≤ 1 * 1 / 4.0541
 have := b (1*1) (∑k,‖(R 2-R 4) k‖^2) 5.5383 (by rw [show R 2=!₂[0.015, -2.027, 0.002] from rfl,show R 4=!₂[-0.011, 0.753, 4.792] from rfl];/-> ⊢ 0 ≤ 1 * 1 ∧ 0 < 5.5383 ∧ 5.5383 ^ 2 ≤ ∑ k, ‖(!₂[15e-3, -2.027, 2e-3] - !₂[-11e-3, 0.753, 4.792]).ofLp k‖ ^ 2 ∧ ∑ k, ‖(!₂[15e-3, -2.027, 2e-3] - !₂[-11e-3, 0.753, 4.792]).ofLp k‖ ^ 2 ≤ (5.5383 + 1e-4) ^ 2 -/ norm_num [Fin.sum_univ_succ])
 --> this : 1 * 1 / (5.5383 + 1e-4) ≤ 1 * 1 / √(∑ k, ‖(R 2 - R 4).ofLp k‖ ^ 2) ∧ 1 * 1 / √(∑ k, ‖(R 2 - R 4).ofLp k‖ ^ 2) ≤ 1 * 1 / 5.5383
 have := b (1*1) (∑k,‖(R 2-R 3) k‖^2) 5.5434 (by rw [show R 2=!₂[0.015, -2.027, 0.002] from rfl,show R 3=!₂[0.052, 0.751, -4.795] from rfl];/-> ⊢ 0 ≤ 1 * 1 ∧ 0 < 5.5434 ∧ 5.5434 ^ 2 ≤ ∑ k, ‖(!₂[15e-3, -2.027, 2e-3] - !₂[52e-3, 0.751, -4.795]).ofLp k‖ ^ 2 ∧ ∑ k, ‖(!₂[15e-3, -2.027, 2e-3] - !₂[52e-3, 0.751, -4.795]).ofLp k‖ ^ 2 ≤ (5.5434 + 1e-4) ^ 2 -/ norm_num [Fin.sum_univ_succ])
 --> this : 1 * 1 / (5.5434 + 1e-4) ≤ 1 * 1 / √(∑ k, ‖(R 2 - R 3).ofLp k‖ ^ 2) ∧ 1 * 1 / √(∑ k, ‖(R 2 - R 3).ofLp k‖ ^ 2) ≤ 1 * 1 / 5.5434
 have := b (4*1) (∑k,‖(R 1-R 7) k‖^2) 3.0261 (by rw [show R 1=!₂[0, 0, -1.864] from rfl,show R 7=!₂[-0.052, -0.751, -4.795] from rfl];/-> ⊢ 0 ≤ 4 * 1 ∧ 0 < 3.0261 ∧ 3.0261 ^ 2 ≤ ∑ k, ‖(!₂[0, 0, -1.864] - !₂[-52e-3, -0.751, -4.795]).ofLp k‖ ^ 2 ∧ ∑ k, ‖(!₂[0, 0, -1.864] - !₂[-52e-3, -0.751, -4.795]).ofLp k‖ ^ 2 ≤ (3.0261 + 1e-4) ^ 2 -/ norm_num [Fin.sum_univ_succ])
 --> this : 4 * 1 / (3.0261 + 1e-4) ≤ 4 * 1 / √(∑ k, ‖(R 1 - R 7).ofLp k‖ ^ 2) ∧ 4 * 1 / √(∑ k, ‖(R 1 - R 7).ofLp k‖ ^ 2) ≤ 4 * 1 / 3.0261
 have := b (4*1) (∑k,‖(R 1-R 6) k‖^2) 6.6984 (by rw [show R 1=!₂[0, 0, -1.864] from rfl,show R 6=!₂[0.011, -0.753, 4.792] from rfl];/-> ⊢ 0 ≤ 4 * 1 ∧ 0 < 6.6984 ∧ 6.6984 ^ 2 ≤ ∑ k, ‖(!₂[0, 0, -1.864] - !₂[11e-3, -0.753, 4.792]).ofLp k‖ ^ 2 ∧ ∑ k, ‖(!₂[0, 0, -1.864] - !₂[11e-3, -0.753, 4.792]).ofLp k‖ ^ 2 ≤ (6.6984 + 1e-4) ^ 2 -/ norm_num [Fin.sum_univ_succ])
 --> this : 4 * 1 / (6.6984 + 1e-4) ≤ 4 * 1 / √(∑ k, ‖(R 1 - R 6).ofLp k‖ ^ 2) ∧ 4 * 1 / √(∑ k, ‖(R 1 - R 6).ofLp k‖ ^ 2) ≤ 4 * 1 / 6.6984
 have := b (4*1) (∑k,‖(R 1-R 5) k‖^2) 2.7551 (by rw [show R 1=!₂[0, 0, -1.864] from rfl,show R 5=!₂[-0.015, 2.027, 0.002] from rfl];/-> ⊢ 0 ≤ 4 * 1 ∧ 0 < 2.7551 ∧ 2.7551 ^ 2 ≤ ∑ k, ‖(!₂[0, 0, -1.864] - !₂[-15e-3, 2.027, 2e-3]).ofLp k‖ ^ 2 ∧ ∑ k, ‖(!₂[0, 0, -1.864] - !₂[-15e-3, 2.027, 2e-3]).ofLp k‖ ^ 2 ≤ (2.7551 + 1e-4) ^ 2 -/ norm_num [Fin.sum_univ_succ])
 --> this : 4 * 1 / (2.7551 + 1e-4) ≤ 4 * 1 / √(∑ k, ‖(R 1 - R 5).ofLp k‖ ^ 2) ∧ 4 * 1 / √(∑ k, ‖(R 1 - R 5).ofLp k‖ ^ 2) ≤ 4 * 1 / 2.7551
 have := b (4*1) (∑k,‖(R 1-R 4) k‖^2) 6.6984 (by rw [show R 1=!₂[0, 0, -1.864] from rfl,show R 4=!₂[-0.011, 0.753, 4.792] from rfl];/-> ⊢ 0 ≤ 4 * 1 ∧ 0 < 6.6984 ∧ 6.6984 ^ 2 ≤ ∑ k, ‖(!₂[0, 0, -1.864] - !₂[-11e-3, 0.753, 4.792]).ofLp k‖ ^ 2 ∧ ∑ k, ‖(!₂[0, 0, -1.864] - !₂[-11e-3, 0.753, 4.792]).ofLp k‖ ^ 2 ≤ (6.6984 + 1e-4) ^ 2 -/ norm_num [Fin.sum_univ_succ])
 --> this : 4 * 1 / (6.6984 + 1e-4) ≤ 4 * 1 / √(∑ k, ‖(R 1 - R 4).ofLp k‖ ^ 2) ∧ 4 * 1 / √(∑ k, ‖(R 1 - R 4).ofLp k‖ ^ 2) ≤ 4 * 1 / 6.6984
 have := b (4*1) (∑k,‖(R 1-R 3) k‖^2) 3.0261 (by rw [show R 1=!₂[0, 0, -1.864] from rfl,show R 3=!₂[0.052, 0.751, -4.795] from rfl];/-> ⊢ 0 ≤ 4 * 1 ∧ 0 < 3.0261 ∧ 3.0261 ^ 2 ≤ ∑ k, ‖(!₂[0, 0, -1.864] - !₂[52e-3, 0.751, -4.795]).ofLp k‖ ^ 2 ∧ ∑ k, ‖(!₂[0, 0, -1.864] - !₂[52e-3, 0.751, -4.795]).ofLp k‖ ^ 2 ≤ (3.0261 + 1e-4) ^ 2 -/ norm_num [Fin.sum_univ_succ])
 --> this : 4 * 1 / (3.0261 + 1e-4) ≤ 4 * 1 / √(∑ k, ‖(R 1 - R 3).ofLp k‖ ^ 2) ∧ 4 * 1 / √(∑ k, ‖(R 1 - R 3).ofLp k‖ ^ 2) ≤ 4 * 1 / 3.0261
 have := b (4*1) (∑k,‖(R 1-R 2) k‖^2) 2.7551 (by rw [show R 1=!₂[0, 0, -1.864] from rfl,show R 2=!₂[0.015, -2.027, 0.002] from rfl];/-> ⊢ 0 ≤ 4 * 1 ∧ 0 < 2.7551 ∧ 2.7551 ^ 2 ≤ ∑ k, ‖(!₂[0, 0, -1.864] - !₂[15e-3, -2.027, 2e-3]).ofLp k‖ ^ 2 ∧ ∑ k, ‖(!₂[0, 0, -1.864] - !₂[15e-3, -2.027, 2e-3]).ofLp k‖ ^ 2 ≤ (2.7551 + 1e-4) ^ 2 -/ norm_num [Fin.sum_univ_succ])
 --> this : 4 * 1 / (2.7551 + 1e-4) ≤ 4 * 1 / √(∑ k, ‖(R 1 - R 2).ofLp k‖ ^ 2) ∧ 4 * 1 / √(∑ k, ‖(R 1 - R 2).ofLp k‖ ^ 2) ≤ 4 * 1 / 2.7551
 have := b (4*1) (∑k,‖(R 0-R 7) k‖^2) 6.7024 (by rw [show R 0=!₂[0, 0, 1.865] from rfl,show R 7=!₂[-0.052, -0.751, -4.795] from rfl];/-> ⊢ 0 ≤ 4 * 1 ∧ 0 < 6.7024 ∧ 6.7024 ^ 2 ≤ ∑ k, ‖(!₂[0, 0, 1.865] - !₂[-52e-3, -0.751, -4.795]).ofLp k‖ ^ 2 ∧ ∑ k, ‖(!₂[0, 0, 1.865] - !₂[-52e-3, -0.751, -4.795]).ofLp k‖ ^ 2 ≤ (6.7024 + 1e-4) ^ 2 -/ norm_num [Fin.sum_univ_succ])
 --> this : 4 * 1 / (6.7024 + 1e-4) ≤ 4 * 1 / √(∑ k, ‖(R 0 - R 7).ofLp k‖ ^ 2) ∧ 4 * 1 / √(∑ k, ‖(R 0 - R 7).ofLp k‖ ^ 2) ≤ 4 * 1 / 6.7024
 have := b (4*1) (∑k,‖(R 0-R 6) k‖^2) 3.0223 (by rw [show R 0=!₂[0, 0, 1.865] from rfl,show R 6=!₂[0.011, -0.753, 4.792] from rfl];/-> ⊢ 0 ≤ 4 * 1 ∧ 0 < 3.0223 ∧ 3.0223 ^ 2 ≤ ∑ k, ‖(!₂[0, 0, 1.865] - !₂[11e-3, -0.753, 4.792]).ofLp k‖ ^ 2 ∧ ∑ k, ‖(!₂[0, 0, 1.865] - !₂[11e-3, -0.753, 4.792]).ofLp k‖ ^ 2 ≤ (3.0223 + 1e-4) ^ 2 -/ norm_num [Fin.sum_univ_succ])
 --> this : 4 * 1 / (3.0223 + 1e-4) ≤ 4 * 1 / √(∑ k, ‖(R 0 - R 6).ofLp k‖ ^ 2) ∧ 4 * 1 / √(∑ k, ‖(R 0 - R 6).ofLp k‖ ^ 2) ≤ 4 * 1 / 3.0223
 have := b (4*1) (∑k,‖(R 0-R 5) k‖^2) 2.7531 (by rw [show R 0=!₂[0, 0, 1.865] from rfl,show R 5=!₂[-0.015, 2.027, 0.002] from rfl];/-> ⊢ 0 ≤ 4 * 1 ∧ 0 < 2.7531 ∧ 2.7531 ^ 2 ≤ ∑ k, ‖(!₂[0, 0, 1.865] - !₂[-15e-3, 2.027, 2e-3]).ofLp k‖ ^ 2 ∧ ∑ k, ‖(!₂[0, 0, 1.865] - !₂[-15e-3, 2.027, 2e-3]).ofLp k‖ ^ 2 ≤ (2.7531 + 1e-4) ^ 2 -/ norm_num [Fin.sum_univ_succ])
 --> this : 4 * 1 / (2.7531 + 1e-4) ≤ 4 * 1 / √(∑ k, ‖(R 0 - R 5).ofLp k‖ ^ 2) ∧ 4 * 1 / √(∑ k, ‖(R 0 - R 5).ofLp k‖ ^ 2) ≤ 4 * 1 / 2.7531
 have := b (4*1) (∑k,‖(R 0-R 4) k‖^2) 3.0223 (by rw [show R 0=!₂[0, 0, 1.865] from rfl,show R 4=!₂[-0.011, 0.753, 4.792] from rfl];/-> ⊢ 0 ≤ 4 * 1 ∧ 0 < 3.0223 ∧ 3.0223 ^ 2 ≤ ∑ k, ‖(!₂[0, 0, 1.865] - !₂[-11e-3, 0.753, 4.792]).ofLp k‖ ^ 2 ∧ ∑ k, ‖(!₂[0, 0, 1.865] - !₂[-11e-3, 0.753, 4.792]).ofLp k‖ ^ 2 ≤ (3.0223 + 1e-4) ^ 2 -/ norm_num [Fin.sum_univ_succ])
 --> this : 4 * 1 / (3.0223 + 1e-4) ≤ 4 * 1 / √(∑ k, ‖(R 0 - R 4).ofLp k‖ ^ 2) ∧ 4 * 1 / √(∑ k, ‖(R 0 - R 4).ofLp k‖ ^ 2) ≤ 4 * 1 / 3.0223
 have := b (4*1) (∑k,‖(R 0-R 3) k‖^2) 6.7024 (by rw [show R 0=!₂[0, 0, 1.865] from rfl,show R 3=!₂[0.052, 0.751, -4.795] from rfl];/-> ⊢ 0 ≤ 4 * 1 ∧ 0 < 6.7024 ∧ 6.7024 ^ 2 ≤ ∑ k, ‖(!₂[0, 0, 1.865] - !₂[52e-3, 0.751, -4.795]).ofLp k‖ ^ 2 ∧ ∑ k, ‖(!₂[0, 0, 1.865] - !₂[52e-3, 0.751, -4.795]).ofLp k‖ ^ 2 ≤ (6.7024 + 1e-4) ^ 2 -/ norm_num [Fin.sum_univ_succ])
 --> this : 4 * 1 / (6.7024 + 1e-4) ≤ 4 * 1 / √(∑ k, ‖(R 0 - R 3).ofLp k‖ ^ 2) ∧ 4 * 1 / √(∑ k, ‖(R 0 - R 3).ofLp k‖ ^ 2) ≤ 4 * 1 / 6.7024
 have := b (4*1) (∑k,‖(R 0-R 2) k‖^2) 2.7531 (by rw [show R 0=!₂[0, 0, 1.865] from rfl,show R 2=!₂[0.015, -2.027, 0.002] from rfl];/-> ⊢ 0 ≤ 4 * 1 ∧ 0 < 2.7531 ∧ 2.7531 ^ 2 ≤ ∑ k, ‖(!₂[0, 0, 1.865] - !₂[15e-3, -2.027, 2e-3]).ofLp k‖ ^ 2 ∧ ∑ k, ‖(!₂[0, 0, 1.865] - !₂[15e-3, -2.027, 2e-3]).ofLp k‖ ^ 2 ≤ (2.7531 + 1e-4) ^ 2 -/ norm_num [Fin.sum_univ_succ])
 --> this : 4 * 1 / (2.7531 + 1e-4) ≤ 4 * 1 / √(∑ k, ‖(R 0 - R 2).ofLp k‖ ^ 2) ∧ 4 * 1 / √(∑ k, ‖(R 0 - R 2).ofLp k‖ ^ 2) ≤ 4 * 1 / 2.7531
 have := b (4*4) (∑k,‖(R 0-R 1) k‖^2) 3.729 (by rw [show R 0=!₂[0, 0, 1.865] from rfl,show R 1=!₂[0, 0, -1.864] from rfl];/-> ⊢ 0 ≤ 4 * 4 ∧ 0 < 3.729 ∧ 3.729 ^ 2 ≤ ∑ k, ‖(!₂[0, 0, 1.865] - !₂[0, 0, -1.864]).ofLp k‖ ^ 2 ∧ ∑ k, ‖(!₂[0, 0, 1.865] - !₂[0, 0, -1.864]).ofLp k‖ ^ 2 ≤ (3.729 + 1e-4) ^ 2 -/ norm_num [Fin.sum_univ_succ])
 --> this : 4 * 4 / (3.729 + 1e-4) ≤ 4 * 4 / √(∑ k, ‖(R 0 - R 1).ofLp k‖ ^ 2) ∧ 4 * 4 / √(∑ k, ‖(R 0 - R 1).ofLp k‖ ^ 2) ≤ 4 * 4 / 3.729
 simp only [e,EuclideanSpace.norm_eq]
 constructor <;> linarith
lemma pot (x) : M.potential x=(∑i,∑j∈Iio i,1/‖x i-x j‖)-A 0 x+nuclearRepulsion nuclei := by
 have s a y : S 0 a y=‖y-R a‖ := by simp [S,EuclideanSpace.norm_eq]
 simp only [molecule,coulomb,sum_sub_distrib,A,s]
 --> ⊢ ∑ x_1, ∑ j < x_1, 1 / ‖x x_1 - x j‖ - ∑ x_1, (List.map (fun n => n.1 / ‖x x_1 - n.2‖) nuclei).sum + nuclearRepulsion nuclei = ∑ x_1, ∑ j < x_1, 1 / ‖x x_1 - x j‖ - ∑ x_1, ∑ x_2, Z x_2 / ‖x x_1 - R x_2‖ + nuclearRepulsion nuclei
 rfl
lemma low (f:Facts) {u} (h:M.IsState u) : -169.87≤M.energy u := by
 unfold Particles.energy
 --> ⊢ -169.87 ≤ ∫ (x : Fin 12 → Space), kinetic M.mass u x + M.potential x * u x ^ 2
 by_cases I:Integrable fun x=>kinetic M.mass u x+M.potential x*u x^2
 swap
 --> I : ¬Integrable (fun x => kinetic M.mass u x + M.potential x * u x ^ 2) volume
 · rw [integral_undef I];/-> ⊢ -169.87 ≤ 0 -/ norm_num
 --> I : Integrable (fun x => kinetic M.mass u x + M.potential x * u x ^ 2) volume
 have c := h.1.continuous
 --> c : Continuous u
 have m e : Measurable fun x=>A e x*u x^2 := by unfold A S;/-> ⊢ Measurable fun x => (∑ i, ∑ a, Z a / √(∑ k, ((x i).ofLp k - (R a).ofLp k) ^ 2 + e)) * u x ^ 2 -/ fun_prop
 have ae : ∀ᵐx:X,∀i a,x i≠R a := ae_all_iff.2 fun i=>ae_all_iff.2 fun a=>Measure.ae_eval_ne _ i _
 have l : ∫⁻x,.ofReal (A 0 x*u x^2)≤ENNReal.ofReal ((∫x,kinetic M.mass u x)+191.16) := by
  refine le_trans (le_of_eq (lintegral_congr_ae ?_)) ((lintegral_liminf_le (u:=atTop) fun n:ℕ=>(m (1/(n+1))).ennreal_ofReal).trans (liminf_le_of_frequently_le' (.of_forall fun n=>reg f h (by positivity))))
  --> ⊢ (fun x => ENNReal.ofReal (A 0 x * u x ^ 2)) =ᵐ[volume] fun a => liminf (fun i => ENNReal.ofReal (A (1 / (↑i + 1)) a * u a ^ 2)) atTop
  filter_upwards [ae] with x hx
  --> x : X;  hx : ∀ (i : Fin 12) (a : Fin 8), x i ≠ R a
  --> ⊢ ENNReal.ofReal (A 0 x * u x ^ 2) = liminf (fun i => ENNReal.ofReal (A (1 / (↑i + 1)) x * u x ^ 2)) atTop
  refine (ENNReal.tendsto_ofReal (Tendsto.mul_const _ ?_)).liminf_eq.symm
  --> ⊢ Tendsto (fun i => A (1 / (↑i + 1)) x) atTop (𝓝 (A 0 x))
  refine tendsto_finset_sum _ fun i _=>tendsto_finset_sum _ fun a _=>tendsto_const_nhds.div (tendsto_one_div_add_atTop_nhds_zero_nat.const_add _).sqrt ?_
  --> i : Fin 12;  x✝¹ : i ∈ univ;  a : Fin 8;  x✝ : a ∈ univ  ⊢ S 0 a (x i) ≠ 0
  simpa [S,EuclideanSpace.norm_eq] using norm_ne_zero_iff.2 (sub_ne_zero.2 (hx i a))
 have p : 0≤ᵐ[volume] fun x=>A 0 x*u x^2 := .of_forall fun x=>mul_nonneg (ap 0 x) (sq_nonneg _)
 have j : Integrable fun x=>A 0 x*u x^2 := ⟨(m 0).aestronglyMeasurable,(hasFiniteIntegral_iff_ofReal p).2 (l.trans_lt ENNReal.ofReal_lt_top)⟩
 rw [←ofReal_integral_eq_lintegral_ofReal j p,ENNReal.ofReal_le_ofReal_iff (add_nonneg (integral_nonneg (kp u)) (by norm_num))] at l
 --> l : ∫ (x : X), A 0 x * u x ^ 2 ≤ (∫ (x : Fin 12 → Space), kinetic M.mass u x) + 191.16
 have n := (ii c h.2.1).const_mul 21.29
 --> n : Integrable (fun x => 21.29 * u x ^ 2) volume
 have t := integral_mono ((ki h).fun_add n) (I.fun_add j) fun x=>by
  --> x : Fin 12 → Space
  --> ⊢ kinetic M.mass u x + 21.29 * u x ^ 2 ≤ kinetic M.mass u x + M.potential x * u x ^ 2 + A 0 x * u x ^ 2
  have : 0≤∑i,∑j∈Iio i,1/‖x i-x j‖ := by positivity
  simp only [pot]
  --> ⊢ … ≤ kinetic M.mass u x + (∑ i, ∑ j < i, 1 / ‖x i - x j‖ - A 0 x + nuclearRepulsion nuclei) * u x ^ 2 + A 0 x * u x ^ 2
  nlinarith [nr.1,sq_nonneg (u x)]
 --> t : ∫ (x : Fin 12 → Space), kinetic M.mass u x + 21.29 * u x ^ 2 ≤ ∫ (x : Fin 12 → Space), kinetic M.mass u x + M.potential x * u x ^ 2 + A 0 x * u x ^ 2
 rw [integral_add I j,integral_add (ki h) n,integral_const_mul,h.2.2.2] at t
 --> t : (∫ (a : Fin 12 → Space), kinetic M.mass u a) + 21.29 * 1 ≤ (∫ (a : Fin 12 → Space), kinetic M.mass u a + M.potential a * u a ^ 2) + ∫ (a : Fin 12 → Space), A 0 a * u a ^ 2
 linarith
def Sepd (u:X→ℝ) (d:ℝ) := ∀x,u x≠0→∀i j,i≠j→d≤‖x i-x j‖
lemma seed : ∃u:X→ℝ,ContDiff ℝ (⊤:ℕ∞) u ∧ HasCompactSupport u ∧ Pauli 6 u ∧ Sepd u 1 ∧ ∃x,u x≠0 := by
 let p:X := fun i=>EuclideanSpace.single 0 (3*(i.val:ℝ))
 have d i j (h:i≠j) : 3≤dist (p i) (p j) := by
  have := Nat.pairwise_one_le_dist (Fin.val_ne_of_ne h)
  --> this : (fun m n => 1 ≤ dist m n) ↑i ↑j
  simpa [p,Real.dist_eq,←mul_sub,Nat.dist_eq] using this
 let b i : ContDiffBump (p i) := ⟨1/2,1,by norm_num,by norm_num⟩
 let m (x:X) := Matrix.of fun i j=>b j (x i)
 have s x (h:(m x).det≠0) : ∃σ:Equiv.Perm (Fin 12),∀i,dist (x i) (p (σ i))<1 := by
  rw [←Matrix.det_transpose,Matrix.det_apply'] at h
  --> h : ∑ σ, ↑↑(Equiv.Perm.sign σ) * ∏ i, (m x).transpose (σ i) i ≠ 0
  obtain ⟨σ,-,h⟩ := exists_ne_zero_of_sum_ne_zero h
  --> σ : Equiv.Perm (Fin 12);  h : ↑↑(Equiv.Perm.sign σ) * ∏ i, (m x).transpose (σ i) i ≠ 0
  exact ⟨σ,fun i=>not_le.1 fun k=>prod_ne_zero_iff.1 (right_ne_zero_of_mul h) i (mem_univ _) ((b (σ i)).zero_of_le_dist k)⟩
 refine ⟨fun x=>(m x).det,?_,?_,?_,?_,p,?_⟩
 --> ⊢ ContDiff ℝ ↑⊤ fun x => (m x).det
 · simp only [Matrix.det_apply']
   --> ⊢ ContDiff ℝ ↑⊤ fun x => ∑ σ, ↑↑(Equiv.Perm.sign σ) * ∏ i, m x (σ i) i
   exact ContDiff.sum fun σ _=>contDiff_const.mul (contDiff_prod fun i _=>(b i).contDiff.comp (contDiff_apply ℝ Space (σ i)))
 --> ⊢ HasCompactSupport fun x => (m x).det
 · refine .intro (isCompact_closedBall 0 (‖p‖+1)) fun x h=>?_
   --> x : X;  h : x ∉ Metric.closedBall 0 (‖p‖ + 1)  ⊢ (m x).det = 0
   by_contra k
   --> k : ¬(m x).det = 0  ⊢ False
   obtain ⟨σ,t⟩ := s x k
   --> σ : Equiv.Perm (Fin 12);  t : ∀ (i : Fin 12), dist (x i) (p (σ i)) < 1
   refine h (mem_closedBall_zero_iff.2 ((pi_norm_le_iff_of_nonneg (by positivity)).2 fun i=>?_))
   --> i : Fin 12  ⊢ ‖x i‖ ≤ ‖p‖ + 1
   linarith [norm_lt_of_mem_ball (t i),norm_le_pi_norm p (σ i)]
 --> ⊢ Pauli 6 fun x => (m x).det
 · intro i j h _ x
   --> i j : Fin 12;  h : i ≠ j;  a✝ : ↑i < 6 ↔ ↑j < 6;  x : Fin 12 → Space
   --> ⊢ (fun x => (m x).det) (x ∘ ⇑(Equiv.swap i j)) = -(fun x => (m x).det) x
   refine (Matrix.det_permute (Equiv.swap i j) (m x)).trans ?_
   --> ⊢ ↑↑(Equiv.Perm.sign (Equiv.swap i j)) * (m x).det = -(fun x => (m x).det) x
   simp [h]
 --> ⊢ Sepd (fun x => (m x).det) 1
 · intro x h i j k
   --> x : X;  h : (fun x => (m x).det) x ≠ 0;  i j : Fin 12;  k : i ≠ j  ⊢ 1 ≤ ‖x i - x j‖
   obtain ⟨σ,t⟩ := s x h
   --> σ : Equiv.Perm (Fin 12);  t : ∀ (i : Fin 12), dist (x i) (p (σ i)) < 1
   linarith [t i,t j,d _ _ (σ.injective.ne k),dist_triangle4 (p (σ i)) (x i) (x j) (p (σ j)),dist_comm (x i) (p (σ i)),dist_eq_norm (x i) (x j)]
 --> ⊢ (fun x => (m x).det) p ≠ 0
 · have : m p=1 := by
    ext i j
    --> i j : Fin 12  ⊢ m p i j = 1 i j
    rw [Matrix.one_apply]
    --> ⊢ m p i j = if i = j then 1 else 0
    split_ifs with h
    --> h : i = j  ⊢ m p i j = 1
    · exact (b j).one_of_mem_closedBall (by simp [h,b])
    --> h : ¬i = j  ⊢ m p i j = 0
    · exact (b j).zero_of_le_dist (le_trans (by norm_num [b]) (d i j h))
   simp [this]
lemma up : ∃u,M.IsState u ∧ M.energy u<21.36 := by
 obtain ⟨u,c,s,p,d,y,hy⟩ := seed
 --> u : X → ℝ;  c : ContDiff ℝ (↑⊤) u;  s : HasCompactSupport u;  p : Pauli 6 u;  d : Sepd u 1;  y : X
 --> hy : u y ≠ 0
 have N : 0<∫x,u x^2 := integral_pos_of_integrable_nonneg_nonzero (x:=y) (c.continuous.pow 2) (ii c.continuous s) (fun x=>sq_nonneg _) (pow_ne_zero 2 hy)
 let K := (∫x,kinetic M.mass u x)/∫x,u x^2
 have ev : ∀ᶠt:ℝ in 𝓝 0,t^2*K<0.01 := ContinuousAt.eventually_lt (by fun_prop) (by fun_prop) (by norm_num)
 obtain ⟨t,tp,tk,tl⟩ := (ev.and (eventually_lt_nhds (show (0:ℝ)<0.0001 by norm_num))).exists_gt
 --> t : ℝ;  tp : 0 < t;  tk : t ^ 2 * K < 1e-2;  tl : t < 1e-4
 obtain ⟨a,ha⟩ : ∃a:ℝ,a^2=t^Module.finrank ℝ X/∫x,u x^2 := ⟨_,Real.sq_sqrt (by positivity)⟩
 have sc (g:X→ℝ) : ∫x,a^2*g (t • x)=(∫x,g x)/∫x,u x^2 := by
  rw [integral_const_mul,Measure.integral_comp_smul_of_nonneg volume g t (hR:=tp.le),ha,smul_eq_mul]
  --> ⊢ (t ^ Module.finrank ℝ X / ∫ (x : X), u x ^ 2) * ((t ^ Module.finrank ℝ X)⁻¹ * ∫ (x : X), g x) = …
  field_simp
 let v (x:X) := a*u (t • x)
 have h : M.IsState v := by
  refine ⟨by fun_prop,(s.comp_smul tp.ne').mul_left,fun i j k l x=>?_,?_⟩
  --> i j : Fin 12;  k : i ≠ j;  l : ↑i < 6 ↔ ↑j < 6;  x : Fin 12 → Space
  --> ⊢ v (x ∘ ⇑(Equiv.swap i j)) = -v x
  · exact (congrArg (a*·) (p i j k l (t • x))).trans (mul_neg _ _)
  --> ⊢ ∫ (x : Fin 12 → Space), v x ^ 2 = 1
  · simp only [v,mul_pow]
    --> ⊢ ∫ (x : Fin 12 → Space), a ^ 2 * u (t • x) ^ 2 = 1
    exact (sc fun x=>u x^2).trans (div_self N.ne')
 have k x : kinetic M.mass v x=t^2*(a^2*kinetic M.mass u (t • x)) := by
  have z : HasFDerivAt v _ x := ((c.differentiable (by simp) _).hasFDerivAt.comp x ((hasFDerivAt_id (𝕜:=ℝ) x).const_smul t)).const_mul a
  --> z : HasFDerivAt v (a • fderiv ℝ u ((t • id) x) ∘SL (t • ContinuousLinearMap.id ℝ (Fin 12 → Space))) x
  simp only [kinetic,z.fderiv,mul_sum]
  --> ⊢ ∑ x_1, ∑ x_2, (a • fderiv ℝ u ((t • id) x) ∘SL (t • ContinuousLinearMap.id ℝ (Fin 12 → Space))) (Pi.single x_1 (EuclideanSpace.single x_2 1)) ^ 2 / (2 * M.mass x_1) = ∑ x_1, ∑ i, t ^ 2 * (a ^ 2 * ((fderiv ℝ u (t • x)) (Pi.single x_1 (EuclideanSpace.single i 1)) ^ 2 / (2 * M.mass x_1)))
  refine sum_congr rfl fun i _=>sum_congr rfl fun j _=>?_
  --> i : Fin 12;  x✝¹ : i ∈ univ;  j : Fin 3;  x✝ : j ∈ univ
  --> ⊢ … (Pi.single i (EuclideanSpace.single j 1)) ^ 2 / (2 * M.mass i) = t ^ 2 * (a ^ 2 * ((fderiv ℝ u (t • x)) (Pi.single i (EuclideanSpace.single j 1)) ^ 2 / (2 * M.mass i)))
  simp
  --> ⊢ (a * (t * …)) ^ 2 / (2 * M.mass i) = t ^ 2 * (a ^ 2 * ((fderiv ℝ u (t • x)) (Pi.single i (EuclideanSpace.single j 1)) ^ 2 / (2 * M.mass i)))
  ring
 have kk : ∫x,kinetic M.mass v x=t^2*K := by simp only [k];/-> ⊢ ∫ (x : Fin 12 → Space), t ^ 2 * (a ^ 2 * kinetic M.mass u (t • x)) = t ^ 2 * K -/ rw [integral_const_mul,sc]
 refine ⟨v,h,?_⟩
 --> ⊢ M.energy v < 21.36
 unfold Particles.energy
 --> ⊢ ∫ (x : Fin 12 → Space), kinetic M.mass v x + M.potential x * v x ^ 2 < 21.36
 by_cases I:Integrable fun x=>kinetic M.mass v x+M.potential x*v x^2
 swap
 --> I : ¬Integrable (fun x => kinetic M.mass v x + M.potential x * v x ^ 2) volume
 · rw [integral_undef I];/-> ⊢ 0 < 21.36 -/ norm_num
 --> I : Integrable (fun x => kinetic M.mass v x + M.potential x * v x ^ 2) volume
 have n := (ii h.1.continuous h.2.1).const_mul 21.34
 --> n : Integrable (fun x => 21.34 * v x ^ 2) volume
 have w := integral_mono I ((ki h).fun_add n) fun x=>by
  --> x : Fin 12 → Space
  --> ⊢ kinetic M.mass v x + M.potential x * v x ^ 2 ≤ kinetic M.mass v x + 21.34 * v x ^ 2
  by_cases z:v x=0
  --> z : v x = 0
  · simp [z]
  --> z : ¬v x = 0
  have : ∑i,∑j∈Iio i,1/‖x i-x j‖≤∑i:Fin 12,∑j∈Iio i,t := sum_le_sum fun i _=>sum_le_sum fun j l=>by
   --> i : Fin 12;  x✝ : i ∈ univ;  j : Fin 12;  l : j ∈ Iio i  ⊢ 1 / ‖x i - x j‖ ≤ t
   have := d _ (right_ne_zero_of_mul z) i j (mem_Iio.1 l).ne'
   --> this : 1 ≤ ‖(t • x) i - (t • x) j‖
   apply div_le_of_le_mul₀ (norm_nonneg _) tp.le
   --> ⊢ 1 ≤ t * ‖x i - x j‖
   simpa [←smul_sub,norm_smul,abs_of_pos tp] using this
  have e : ∑i:Fin 12,∑j∈Iio i,t=66*t := by simp only [sum_const,Fin.card_Iio];simp [Fin.sum_univ_succ];/-> ⊢ t + ((1 + 1) * t + ((1 + 1 + 1) * t + ((1 + 1 + 1 + 1) * t + ((1 + 1 + 1 + 1 + 1) * t + ((1 + 1 + 1 + 1 + 1 + 1) * t + ((1 + 1 + 1 + 1 + 1 + 1 + 1) * t + ((1 + 1 + 1 + 1 + 1 + 1 + 1 + 1) * t + ((1 + 1 + 1 + 1 + 1 + 1 + 1 + 1 + 1) * t + ((1 + 1 + 1 + 1 + 1 + 1 + 1 + 1 + 1 + 1) * t + (1 + 1 + 1 + 1 + 1 + 1 + 1 + 1 + 1 + 1 + 1) * t))))))))) = 66 * t -/ ring
  have : M.potential x≤21.34 := by linarith [pot x,ap 0 x,nr.2]
  dsimp only
  gcongr
 --> w : ∫ (x : Fin 12 → Space), kinetic M.mass v x + M.potential x * v x ^ 2 ≤ ∫ (x : Fin 12 → Space), kinetic M.mass v x + 21.34 * v x ^ 2
 rw [integral_add (ki h) n,integral_const_mul,h.2.2.2] at w
 --> w : … ≤ (∫ (a : Fin 12 → Space), kinetic M.mass v a) + 21.34 * 1
 linarith
theorem main : Facts → Claim (-169.87) ∧ ¬Claim (21.36) := by
 intro f
 --> f : Facts
 obtain ⟨u,h,e⟩ := up
 --> u : (Fin 12 → Space) → ℝ;  h : M.IsState u;  e : M.energy u < 21.36
 have l : ∀z∈M.energy '' {u|M.IsState u},-169.87≤z := by rintro _ ⟨v,k,rfl⟩;/-> v : (Fin 12 → Space) → ℝ;  k : v ∈ {u | M.IsState u}  ⊢ -169.87 ≤ M.energy v -/ exact low f k
 exact ⟨le_csInf ⟨_,u,h,rfl⟩ l,not_le.2 ((csInf_le ⟨_,l⟩ ⟨u,h,rfl⟩).trans_lt e)⟩
```
